# Confined AlS: bounds proved in Lean

## Problem

I want rigorous lower and upper bounds on the ground-state energy of AlS with its nuclei 3.881 bohr apart under confinement, in hartree. A hard wall, on which the wave function vanishes, keeps the electrons inside an ellipsoid about the origin, with semi-axes of 2.6, 2.1 and 5.8 bohr along x, y and z. Otherwise the Hamiltonian is the nonrelativistic Coulomb one, with fixed point nuclei, and the energy includes their repulsion. The Lean file below gives their positions in bohr.

## Result

The exact value is between -2353.0 and 528.001.

## The claim in Lean 4

```lean
import Mathlib

open MeasureTheory

abbrev Space := EuclideanSpace ℝ (Fin 3)

/-- `N` quantum particles: their masses, their potential energy, and a condition on their wave function. -/
structure Particles (N : ℕ) where
  mass : Fin N → ℝ
  potential : (Fin N → Space) → ℝ
  Allowed : ((Fin N → Space) → ℝ) → Prop

def Particles.IsState {N : ℕ} (S : Particles N) (ψ : (Fin N → Space) → ℝ) : Prop :=
  ContDiff ℝ (⊤ : ℕ∞) ψ ∧ HasCompactSupport ψ ∧ S.Allowed ψ ∧ ∫ x, ψ x ^ 2 = 1

noncomputable def kinetic {N : ℕ} (mass : Fin N → ℝ) (ψ : (Fin N → Space) → ℝ)
    (x : Fin N → Space) : ℝ :=
  ∑ i, ∑ k, fderiv ℝ ψ x (Pi.single i (EuclideanSpace.single k 1)) ^ 2 / (2 * mass i)

noncomputable def Particles.energy {N : ℕ} (S : Particles N) (ψ : (Fin N → Space) → ℝ) : ℝ :=
  ∫ x, (kinetic S.mass ψ x + S.potential x * ψ x ^ 2)

noncomputable def Particles.groundEnergy {N : ℕ} (S : Particles N) : ℝ :=
  sInf (S.energy '' {ψ | S.IsState ψ})

/-- The Pauli principle for electrons, of which the first `up` have spin up and the rest spin down. -/
def Pauli {N : ℕ} (up : ℕ) (ψ : (Fin N → Space) → ℝ) : Prop :=
  ∀ i j : Fin N, i ≠ j → (i.val < up ↔ j.val < up) → ∀ x, ψ (x ∘ Equiv.swap i j) = -ψ x

/-- The Coulomb energy of electrons at `x`, among nuclei given as (charge, position). -/
noncomputable def coulomb {N : ℕ} (nuclei : List (ℝ × Space)) (x : Fin N → Space) : ℝ :=
  ∑ i, ((∑ j ∈ Finset.Iio i, 1 / ‖x i - x j‖) - (nuclei.map fun n => n.1 / ‖x i - n.2‖).sum)

/-- The Coulomb repulsion of the nuclei, with each pair counted once. -/
noncomputable def nuclearRepulsion : List (ℝ × Space) → ℝ
  | [] => 0
  | n :: rest => (rest.map fun m => n.1 * m.1 / ‖n.2 - m.2‖).sum + nuclearRepulsion rest

/-- `N` electrons, `up` of them with spin up, among fixed nuclei. -/
noncomputable def molecule (N up : ℕ) (nuclei : List (ℝ × Space)) : Particles N where
  mass _ := 1
  potential x := coulomb nuclei x + nuclearRepulsion nuclei
  Allowed := Pauli up

/-- The same particles, with a further condition on their wave function. -/
def Particles.restrict {N : ℕ} (S : Particles N) (P : ((Fin N → Space) → ℝ) → Prop) : Particles N :=
  { S with Allowed := fun ψ => S.Allowed ψ ∧ P ψ }

/-- The same particles, with `V` added to their potential energy. -/
def Particles.perturb {N : ℕ} (S : Particles N) (V : (Fin N → Space) → ℝ) : Particles N :=
  { S with potential := fun x => S.potential x + V x }

/-- The energy levels, by the min-max principle. They are counted from 0, with multiplicity. -/
noncomputable def Particles.level {N : ℕ} (S : Particles N) (k : ℕ) : ℝ :=
  sInf {E | ∃ ψ : Fin (k + 1) → (Fin N → Space) → ℝ, ∀ c : Fin (k + 1) → ℝ, ∑ a, c a ^ 2 = 1 →
    S.IsState (∑ a, c a • ψ a) ∧ S.energy (∑ a, c a • ψ a) ≤ E}

noncomputable def mean {N : ℕ} (f ψ : (Fin N → Space) → ℝ) : ℝ :=
  ∫ x, f x * ψ x ^ 2

/-- The value of `A` in the ground state, or its least value if there are several: the lower limit of
`A ψ` as the energy of `ψ` tends to the lowest. -/
noncomputable def Particles.groundValue {N : ℕ} (S : Particles N) (A : ((Fin N → Space) → ℝ) → ℝ) : ℝ :=
  sSup {a | ∃ ε > 0, ∀ ψ, S.IsState ψ → S.energy ψ ≤ S.groundEnergy + ε → a ≤ A ψ}

/-- The same particles, kept inside `region` by a hard wall. -/
def Particles.confine {N : ℕ} (S : Particles N) (region : Set Space) : Particles N :=
  S.restrict fun ψ => ∀ x, ψ x ≠ 0 → ∀ i, x i ∈ region

noncomputable def nuclei : List (ℝ × Space) :=
  [(16, !₂[0, 0, 1.74]), (13, !₂[0, 0, -2.141])]

def region : Set Space :=
  {r | (r 0 / 2.6) ^ 2 + (r 1 / 2.1) ^ 2 + (r 2 / 5.8) ^ 2 < 1}

noncomputable def quantity : ℝ :=
  ((molecule 29 15 nuclei).confine region).groundEnergy

def Claim (bound : ℝ) : Prop :=
  bound ≤ quantity
```

## Numerical facts

These assertions were checked in ball arithmetic. The proof assumes them, as the proposition `Facts` about exact real numbers, with their definitions in the namespace `Numerics`. A body of `...` stands for an array in the certificate.

```python
def cc(i:Nat,k:Nat)->Real: ...
def hh(i:Nat,k:Nat)->Real: ...
def gg(a:Real,r:Real)->Real:
    return sqrt(a/(r**2+a**2))
def ww(Z:Real,Y:Real,R:Real,a:Real,m:Real,l:Real,u:Real)->Real:
    return m*gg(a,u)-gg(a,l)**2/2-Z*(1+2*(1-l/R))/R-(Z*(1-l/R)**2)**2/2-Y/(3.881-u)
def gap(i:Nat,j:Nat)->Real:
    return sqrt(sum(max(abs(cc(i,k)-cc(j,k))-hh(i,k)-hh(j,k),0)**2 for k in range(3)))
def far(i:Nat,z:Real)->Real:
    return sqrt((abs(cc(i,0))+hh(i,0))**2+(abs(cc(i,1))+hh(i,1))**2+(abs(cc(i,2)-z)+hh(i,2))**2)
def pot(i:Nat)->Real:
    return sum(0 if i==j else 1/gap(i,j) for j in range(29))/2-(16/far(i,1.74)+13/far(i,-2.141))
assert all(-52.394<=ww(16,13,1.2716,0.0941,37.434,1.2716*real(i)/1000000,1.2716*(real(i)+1)/1000000) for i in range(1000000))
assert all(-52.394<=ww(13,16,2.6094,0.1217,19.2901,2.6094*real(i)/1000000,2.6094*(real(i)+1)/1000000) for i in range(1000000))
assert all(0<hh(i,k) for i in range(29) for k in range(3))
assert all(i==j or 0<gap(i,j) for i in range(29) for j in range(29))
assert all(((abs(cc(i,0))+hh(i,0))/2.6)**2+((abs(cc(i,1))+hh(i,1))/2.1)**2+((abs(cc(i,2))+hh(i,2))/5.8)**2<1 for i in range(29))
assert sum(2.501/hh(i,k)**2/2 for i in range(29) for k in range(3))+sum(pot(i) for i in range(29))+53.6<=528.0
```

The certificate's arrays, by value or by size: cc: 29 × 3; hh: 29 × 3.

## Proof

Comments that start with `-->` or `/->` are Lean's own output: what is new in the first goal and its hypotheses before the next tactic, apart from very long entries. In them, … is a subterm that hasn't changed since that goal or hypothesis was last shown.

```lean
noncomputable section
open Numerics Filter Topology Finset
abbrev X (N:ℕ) := Fin N → Space
abbrev ee (k:Fin 3):Space := EuclideanSpace.single k 1
def dd {N} (f:X N→ℝ) (i k) (x:X N) := fderiv ℝ f x (Pi.single i (ee k))
structure Te {N} (f:X N→ℝ):Prop where
 s:ContDiff ℝ (⊤:ℕ∞) f
 k:HasCompactSupport f
namespace Te
variable {N:ℕ} {f:X N→ℝ} (h:Te f)
include h
lemma c:Continuous f := h.s.continuous
lemma dc (i k):Continuous (dd f i k) := (h.s.continuous_fderiv (by simp)).clm_apply continuous_const
lemma ld (i k x):HasDerivAt (fun t:ℝ=>f (x+t•(Pi.single i (ee k):X N))) (dd f i k x) 0 :=
 (h.s.differentiable (by simp) x).hasFDerivAt.hasLineDerivAt _
lemma int {g:X N→ℝ} (c:Continuous g) (z:∀x,f x=0→(∀i k,dd f i k x=0)→ g x=0):Integrable g :=
 c.integrable_of_hasCompactSupport (HasCompactSupport.intro h.k fun x hx=>z x (image_eq_zero_of_notMem_tsupport hx) (by simp [dd,fderiv_of_notMem_tsupport ℝ hx]))
lemma iw {g:X N→ℝ} (c:Continuous g):Integrable fun x=>g x*f x^2 := h.int (c.mul (h.c.pow 2)) (by simp +contextual)
lemma i2:Integrable fun x=>f x^2 := h.int (h.c.pow 2) (by simp +contextual)
lemma id2 (i k):Integrable fun x=>dd f i k x^2/2 := h.int (((h.dc i k).pow 2).div_const 2) (by simp +contextual)
lemma ik:Integrable fun x=>∑i,∑k,dd f i k x^2/2 := integrable_finset_sum _ fun i _=>integrable_finset_sum _ fun k _=>h.id2 i k
lemma ic (i) (c:Space):Integrable fun x=>‖x i-c‖⁻¹*f x^2 := by
 have a:LocallyIntegrable (fun y:Space=>‖y‖⁻¹) volume := locallyIntegrable_of_norm_le_rpow (C:=1) (α:=1) (by simp) (by simp) (by simp [Real.rpow_neg_one]) (Measurable.aestronglyMeasurable (by fun_prop))
 have k:HasCompactSupport fun x:X N=>f (x+fun _=>c) := h.k.comp_homeomorph (Homeomorph.addRight _)
 --> k : HasCompactSupport fun x => f (x + fun x => c)
 obtain ⟨R,p,q⟩:=k.isBounded.subset_closedBall_lt 0 0
 --> R : ℝ;  p : 0 < R;  q : (tsupport fun x => f (x + fun x => c)) ⊆ Metric.closedBall 0 R
 have:IsFiniteMeasure (volume.restrict (Metric.closedBall (0:Space) R)) := isFiniteMeasure_restrict.2 measure_closedBall_lt_top.ne
 have b:IntegrableOn (fun x:X N=>‖x i‖⁻¹) (Metric.closedBall 0 R) := by
  rw [IntegrableOn,closedBall_pi _ p.le,volume_pi,Measure.restrict_pi_pi]
  --> ⊢ Integrable (fun x => ‖x i‖⁻¹) (Measure.pi fun i => volume.restrict (Metric.closedBall (0 i) R))
  exact integrable_comp_eval (μ:=fun _:Fin N=>volume.restrict (Metric.closedBall (0:Space) R)) (i:=i) (a.integrableOn_isCompact (isCompact_closedBall 0 R))
 have hc:=h.c
 --> hc : Continuous f
 have d:=(b.mul_continuousOn (g':=fun x=>f (x+fun _=>c)^2) (by fun_prop) (isCompact_closedBall _ _)).integrable_of_forall_notMem_eq_zero (fun x hx=>by
  --> x : X N;  hx : x ∉ Metric.closedBall 0 R  ⊢ ‖x i‖⁻¹ * f (x + fun x => c) ^ 2 = 0
  have:=image_eq_zero_of_notMem_tsupport (mt (@q x) hx)
  --> this : f (x + fun x => c) = 0
  simp [this])
 --> d : Integrable (fun x => ‖x i‖⁻¹ * f (x + fun x => c) ^ 2) volume
 simpa using d.comp_sub_right (fun _=>c)
end Te
def Po {N} (g:X N→ℝ) := Integrable g ∧ (∫x,g x)≤0
lemma psum {N n} {g:Fin n→X N→ℝ} (h:∀i,Po (g i)):Po fun x=>∑i,g i x :=
 ⟨integrable_finset_sum _ fun i _=>(h i).1,by rw [integral_finset_sum _ fun i _=>(h i).1];/-> ⊢ ∑ i, ∫ (a : X N), g i a ≤ 0 -/ exact sum_nonpos fun i _=>(h i).2⟩
lemma ibp {N} {f:X N→ℝ} (h:Te f) (i k) {F D:Space→ℝ} (a:Continuous F) (b:Continuous D)
 (d:∀y,HasDerivAt (fun t:ℝ=>F (y+t•ee k)) (D y) 0):Po fun x=>D (x i)*(f x^2/2)+F (x i)*(f x*dd f i k x) := by
 have c:=h.c
 --> c : Continuous f
 have e:=h.dc i k
 --> e : Continuous (dd f i k)
 have u:Integrable fun x=>D (x i)*(f x^2/2) := h.int (by fun_prop) (by simp +contextual)
 have v:Integrable fun x=>F (x i)*(f x*dd f i k x) := h.int (by fun_prop) (by simp +contextual)
 have w:Integrable fun x=>F (x i)*(f x^2/2) := h.int (by fun_prop) (by simp +contextual)
 have:=integral_bilinear_hasLineDerivAt_right_eq_neg_left_of_integrable (μ:=volume) (B:=ContinuousLinearMap.mul ℝ ℝ) (f:=fun x:X N=>F (x i)) (f':=fun x=>D (x i)) (g:=fun x=>f x^2/2) (g':=fun x=>f x*dd f i k x) (v:=Pi.single i (ee k)) u v w
  (fun x _=>by simpa [HasLineDerivAt] using d (x i)) (fun x _=>(((h.ld i k x).fun_pow 2).div_const 2).congr_deriv (by simp;/-> x : X N;  x✝ : x ∈ tsupport fun x => F (x i)  ⊢ 2 * f x * dd f i k x / 2 = f x * dd f i k x -/ ring))
 --> this : ∫ (x : X N), ((ContinuousLinearMap.mul ℝ ℝ) (F (x i))) (f x * dd f i k x) = -∫ (x : X N), ((ContinuousLinearMap.mul ℝ ℝ) (D (x i))) (f x ^ 2 / 2)
 refine ⟨u.add v,?_⟩
 --> ⊢ ∫ (x : X N), (fun x => D (x i) * (f x ^ 2 / 2) + F (x i) * (f x * dd f i k x)) x ≤ 0
 rw [integral_add u v];simp only [ContinuousLinearMap.mul_apply'] at this;/-> this : ∫ (x : X N), F (x i) * (f x * dd f i k x) = -∫ (x : X N), D (x i) * (f x ^ 2 / 2)  ⊢ (∫ (a : X N), D (a i) * (f a ^ 2 / 2)) + ∫ (a : X N), F (a i) * (f a * dd f i k a) ≤ 0 -/ linarith
def rh (e:ℝ) (c y:Space) := √(‖y-c‖^2+e)
def tt (R r:ℝ) := max (1-r/R) 0
def FF (Z R e:ℝ) (c:Space) (k:Fin 3) (y:Space) := Z*tt R (rh e c y)^2*((y k-c k)/rh e c y)
def DD (Z R e:ℝ) (c:Space) (k:Fin 3) (y:Space) := Z*tt R (rh e c y)^2/rh e c y-(2*Z*tt R (rh e c y)/R+Z*tt R (rh e c y)^2/rh e c y)*((y k-c k)/rh e c y)^2
def GG (a R r:ℝ) := if r<R then gg a r else 0
def WW (Z R r:ℝ) := Z*tt R r^2/r-Z*tt R r/R-(Z*tt R r^2)^2/2
lemma tz {R r:ℝ} (p:0<R) (h:R≤r):tt R r=0 := max_eq_right (sub_nonpos.2 ((one_le_div p).2 h))
lemma dm (x:ℝ):HasDerivAt (fun x:ℝ=>max x 0^2) (2*max x 0) x := …  -- left out, as it's proved elsewhere
lemma ns (y:Space):‖y‖^2=y 0^2+y 1^2+y 2^2 := by simp [EuclideanSpace.norm_sq_eq,Fin.sum_univ_three]
def cA:Space := !₂[0,0,1.74]
def cB:Space := !₂[0,0,-2.141]
lemma dab:‖cA-cB‖=3.881 := by
 rw [←sq_eq_sq₀ (norm_nonneg _) (by norm_num),ns];simp [cA,cB];/-> ⊢ (1.74 + 2.141) ^ 2 = 3.881 ^ 2 -/ norm_num
section
variable {e:ℝ} (p:0<e)
include p
lemma rp (c y):0<rh e c y := by unfold rh;positivity
lemma rl (c y):‖y-c‖≤rh e c y := Real.le_sqrt_of_sq_le (by linarith)
lemma tri (y):3.881≤rh e cA y+rh e cB y := by
 have:=dist_triangle_left cA cB y
 --> this : dist cA cB ≤ dist y cA + dist y cB
 simp only [dist_eq_norm,dab] at this;/-> this : 3.881 ≤ ‖y - cA‖ + ‖y - cB‖ -/ linarith [rl p cA y,rl p cB y]
lemma fc (Z R c k):Continuous (FF Z R e c k) ∧ Continuous (DD Z R e c k) := by
 have:Continuous (rh e c) := by unfold rh;/-> ⊢ Continuous fun y => √(‖y - c‖ ^ 2 + e) -/ fun_prop
 have n:=fun y=>(rp p c y).ne'
 --> n : ∀ (y : Space), rh e c y ≠ 0
 unfold FF DD tt;/-> ⊢ (Continuous fun y => Z * max (1 - rh e c y / R) 0 ^ 2 * ((y.ofLp k - c.ofLp k) / rh e c y)) ∧ Continuous fun y => Z * max (1 - rh e c y / R) 0 ^ 2 / rh e c y - (2 * Z * max (1 - rh e c y / R) 0 / R + Z * max (1 - rh e c y / R) 0 ^ 2 / rh e c y) * ((y.ofLp k - c.ofLp k) / rh e c y) ^ 2 -/ constructor <;> fun_prop (disch:=exact n)
lemma fd (Z R c k y):HasDerivAt (fun t:ℝ=>FF Z R e c k (y+t•ee k)) (DD Z R e c k y) 0 := by
 have I:=hasDerivAt_id' (0:ℝ)
 --> I : HasDerivAt (fun x => x) 1 0
 have a:HasDerivAt (fun t:ℝ=>rh e c (y+t•ee k)) ((y k-c k)/rh e c y) 0 := by
  refine (((((I.smul_const (ee k)).const_add y).sub_const c).norm_sq.add_const e).sqrt (by positivity)).congr_deriv ?_
  --> ⊢ 2 * inner ℝ (y + 0 • ee k - c) (1 • ee k) / (2 * √(‖y + 0 • ee k - c‖ ^ 2 + e)) = (y.ofLp k - c.ofLp k) / rh e c y
  simp [rh,EuclideanSpace.inner_single_right];/-> ⊢ 2 * (y.ofLp k - c.ofLp k) / (2 * √(‖y - c‖ ^ 2 + e)) = (y.ofLp k - c.ofLp k) / √(‖y - c‖ ^ 2 + e) -/ ring
 have b:HasDerivAt (fun t:ℝ=>(y+t•ee k) k-c k) 1 0 := by simpa using I.const_add (y k)
 refine ((((dm _).comp 0 ((a.div_const R).const_sub 1)).const_mul Z).fun_mul (b.fun_div a (rp p _ _).ne')).congr_deriv ?_
 --> ⊢ Z * (2 * max (1 - rh e c (y + 0 • ee k) / R) 0 * -((y.ofLp k - c.ofLp k) / rh e c y / R)) * (((y + 0 • ee k).ofLp k - c.ofLp k) / rh e c (y + 0 • ee k)) + Z * ((fun x => max x 0 ^ 2) ∘ fun x => 1 - rh e c (y + x • ee k) / R) 0 * ((1 * rh e c (y + 0 • ee k) - ((y + 0 • ee k).ofLp k - c.ofLp k) * ((y.ofLp k - c.ofLp k) / rh e c y)) / rh e c (y + 0 • ee k) ^ 2) = DD Z R e c k y
 have:=rp p c y
 --> this : 0 < rh e c y
 simp [DD,tt];generalize max (1-rh e c y/R) 0=t;field_simp;/-> t : ℝ  ⊢ Z * t * (-(2 * (y.ofLp k - c.ofLp k) ^ 2 * rh e c y / R) + t * (rh e c y ^ 2 - (y.ofLp k - c.ofLp k) ^ 2)) = Z * t * (t * rh e c y ^ 2 - (y.ofLp k - c.ofLp k) ^ 2 * (2 * rh e c y / R + t)) -/ ring
lemma fw (Z R c y) (z:0<Z) (r:0<R):2*WW Z R (rh e c y)≤∑k,(DD Z R e c k y-FF Z R e c k y^2) := by
 have q:=rp p c y
 --> q : 0 < rh e c y
 have t:0≤tt R (rh e c y) := le_max_right _ _
 have a:‖y-c‖^2/rh e c y^2≤1 := by rw [div_le_one (by positivity)];gcongr;/-> ⊢ ‖y - c‖ ≤ rh e c y -/ exact rl p c y
 have:=mul_le_mul_of_nonneg_left a (show 0≤2*Z*tt R (rh e c y)/R+Z*tt R (rh e c y)^2/rh e c y+(Z*tt R (rh e c y)^2)^2 by positivity)
 --> this : (2 * Z * tt R (rh e c y) / R + Z * tt R (rh e c y) ^ 2 / rh e c y + (Z * tt R (rh e c y) ^ 2) ^ 2) * (‖y - c‖ ^ 2 / rh e c y ^ 2) ≤ (2 * Z * tt R (rh e c y) / R + Z * tt R (rh e c y) ^ 2 / rh e c y + (Z * tt R (rh e c y) ^ 2) ^ 2) * 1
 simp only [ns,PiLp.sub_apply] at this
 --> this : … * (((y.ofLp 0 - c.ofLp 0) ^ 2 + (y.ofLp 1 - c.ofLp 1) ^ 2 + (y.ofLp 2 - c.ofLp 2) ^ 2) / rh e c y ^ 2) ≤ …
 simp only [Fin.sum_univ_three,DD,FF,WW];linear_combination this
lemma gp (a c x y) (h:0<a) (n:x≠y):gg a (rh e c x)*gg a (rh e c y)≤1/‖x-y‖ := by
 have d:‖x-y‖≤rh e c x+rh e c y := by
  have:=dist_triangle_right x y c
  --> this : dist x y ≤ dist x c + dist y c
  simp only [dist_eq_norm] at this;/-> this : ‖x - y‖ ≤ ‖x - c‖ + ‖y - c‖ -/ linarith [rl p c x,rl p c y]
 have:0<‖x-y‖ := norm_pos_iff.2 (sub_ne_zero.2 n)
 apply le_of_sq_le_sq _ (by positivity)
 --> ⊢ (gg a (rh e c x) * gg a (rh e c y)) ^ 2 ≤ (1 / ‖x - y‖) ^ 2
 rw [mul_pow,gg,gg,Real.sq_sqrt (by positivity),Real.sq_sqrt (by positivity),div_mul_div_comm,div_pow,div_le_div_iff₀ (by positivity) (by positivity)]
 --> ⊢ a * a * ‖x - y‖ ^ 2 ≤ 1 ^ 2 * ((rh e c x ^ 2 + a ^ 2) * (rh e c y ^ 2 + a ^ 2))
 grw [d];/-> ⊢ a * a * (rh e c x + rh e c y) ^ 2 ≤ 1 ^ 2 * ((rh e c x ^ 2 + a ^ 2) * (rh e c y ^ 2 + a ^ 2)) -/ nlinarith [sq_nonneg (rh e c x*rh e c y-a^2)]
end
lemma grid {Z Y R a m M r s:ℝ} (h:∀i:ℕ,i<1000000→M≤ww Z Y R a m (R*i/1000000) (R*(i+1)/1000000))
 (p:0<r) (q:r<R) (d:3.881≤r+s) (o:0<Z∧0<Y∧0<a∧0< m ∧R<3.881):M≤WW Z R r-Z/r-Y/s+m*gg a r-gg a r^2/2 := by
 obtain ⟨_,_,_,_,_⟩:=o
 --> left✝³ : 0 < Z;  left✝² : 0 < Y;  left✝¹ : 0 < a;  left✝ : 0 < m;  right✝ : R < 3.881
 have P:=p.trans q
 --> P : 0 < R
 let i:=⌊r*1000000/R⌋₊
 have b:i<1000000 := (Nat.floor_lt (by positivity)).2 (by rw [div_lt_iff₀ P];push_cast;/-> ⊢ r * 1000000 < 1000000 * R -/ linarith)
 have b':(i:ℝ)+1≤1000000 := by exact_mod_cast b
 have l:i*R≤r*1000000 := (le_div_iff₀ P).1 (Nat.floor_le (by positivity))
 have u:r*1000000<(i+1)*R := (div_lt_iff₀ P).1 (Nat.lt_floor_add_one _)
 have t:0≤1-r/R := sub_nonneg.2 ((div_le_one P).2 q.le)
 refine (h i b).trans ?_
 --> ⊢ ww Z Y R a m (R * ↑i / 1000000) (R * (↑i + 1) / 1000000) ≤ …
 clear_value i
 calc _ ≤ m*gg a r-gg a r^2/2-Z*(1+2*(1-r/R))/R-(Z*(1-r/R)^2)^2/2-Y/s := by
        unfold ww gg;/-> ⊢ m * √(a / ((R * (↑i + 1) / 1000000) ^ 2 + a ^ 2)) - √(a / ((R * ↑i / 1000000) ^ 2 + a ^ 2)) ^ 2 / 2 - Z * (1 + 2 * (1 - R * ↑i / 1000000 / R)) / R - (Z * (1 - R * ↑i / 1000000 / R) ^ 2) ^ 2 / 2 - Y / (3.881 - R * (↑i + 1) / 1000000) ≤ m * √(a / (r ^ 2 + a ^ 2)) - √(a / (r ^ 2 + a ^ 2)) ^ 2 / 2 - Z * (1 + 2 * (1 - r / R)) / R - (Z * (1 - r / R) ^ 2) ^ 2 / 2 - Y / s -/ gcongr <;> nlinarith
  _ = _ := by rw [WW,tt,max_eq_left t];generalize Y/s=w;field_simp;/-> w : ℝ  ⊢ r * (R ^ 2 * (gg a r * (m * 2 - gg a r) * R ^ 2 - 2 * Z * (R + 2 * (R - r))) - Z ^ 2 * (R - r) ^ 4 - 2 * R ^ 4 * w) = Z * ((R - r) * (2 * R ^ 2 * (R - r - r) - Z * r * (R - r) ^ 3) - 2 * R ^ 4) - 2 * r * R ^ 4 * w + m * gg a r * 2 * r * R ^ 4 - gg a r ^ 2 * r * R ^ 4 -/ ring
lemma rad (H:Facts) {r s:ℝ} (p:0<r) (q:0<s) (d:3.881≤r+s):-52.394≤WW 16 1.2716 r+WW 13 2.6094 s-16/r-13/s+37.434*GG 0.0941 1.2716 r+19.2901*GG 0.1217 2.6094 s-GG 0.0941 1.2716 r^2/2-GG 0.1217 2.6094 s^2/2 := by
 have z (Z R r:ℝ) (h:¬r<R) (p:0<R):WW Z R r=0 := by simp [WW,tz p (not_lt.1 h)]
 by_cases a:r<1.2716 <;> by_cases b:s<2.6094 <;> simp only [GG,a,b,if_true,if_false]
 --> a : r < 1.2716;  b : s < 2.6094
 --> ⊢ -52.394 ≤ … + 37.434 * gg 941e-4 r + 19.2901 * gg 0.1217 s - gg 941e-4 r ^ 2 / 2 - gg 0.1217 s ^ 2 / 2
 · linarith
 --> a : r < 1.2716;  b : ¬s < 2.6094
 --> ⊢ -52.394 ≤ … + 37.434 * gg 941e-4 r + 19.2901 * 0 - gg 941e-4 r ^ 2 / 2 - 0 ^ 2 / 2
 · linarith [grid H.1 p a d (by norm_num),z 13 _ _ b (by norm_num)]
 --> a : ¬r < 1.2716;  b : s < 2.6094
 --> ⊢ -52.394 ≤ … + 37.434 * 0 + 19.2901 * gg 0.1217 s - 0 ^ 2 / 2 - gg 0.1217 s ^ 2 / 2
 · linarith [grid (s:=r) H.2.1 q b (by linarith) (by norm_num),z 16 _ _ a (by norm_num)]
 --> a : ¬r < 1.2716;  b : ¬s < 2.6094
 --> ⊢ -52.394 ≤ WW 16 1.2716 r + WW 13 2.6094 s - 16 / r - 13 / s + 37.434 * 0 + 19.2901 * 0 - 0 ^ 2 / 2 - 0 ^ 2 / 2
 · have:16/r≤20 := by rw [div_le_iff₀ p];/-> ⊢ 16 ≤ 20 * r -/ linarith
   have:13/s≤20 := by rw [div_le_iff₀ q];/-> ⊢ 13 ≤ 20 * s -/ linarith
   linarith [z 13 _ _ b (by norm_num),z 16 _ _ a (by norm_num)]
lemma half {N} (f:Fin N→Fin N→ℝ) (h:∀i j,f i j=f j i):∑i,∑j,f i j=2*∑i,∑j∈Iio i,f i j+∑i,f i i := …  -- left out, as it's much like another proof
lemma rk {N} (g:Fin N→ℝ) (m:ℝ):∑i,(m*g i-g i^2/2-∑j∈Iio i,g i*g j)≤ m^2/2 := by
 have:=half (fun i j=>g i*g j) fun _ _=>mul_comm _ _
 --> this : ∑ i, ∑ j, g i * g j = 2 * ∑ i, ∑ j < i, g i * g j + ∑ i, g i * g i
 rw [←sum_mul_sum] at this
 --> this : (∑ i, g i) * ∑ j, g j = 2 * ∑ i, ∑ j < i, g i * g j + ∑ i, g i * g i
 rw [sum_sub_distrib,sum_sub_distrib,←mul_sum,←sum_div];simp only [sq];/-> ⊢ m * ∑ i, g i - (∑ x, g x * g x) / 2 - ∑ x, ∑ j < x, g x * g j ≤ m * m / 2 -/ nlinarith [sq_nonneg (∑i,g i-m)]
def VV (x:X 29):ℝ := ∑i,(∑j∈Iio i,1/‖x i-x j‖-(16/‖x i-cA‖+13/‖x i-cB‖))+208/3.881
def SS := (molecule 29 15 nuclei).confine region
lemma en (f):SS.energy f=∫x,(∑i,∑k,dd f i k x^2/2)+VV x*f x^2 := by
 have:nuclei=[(16,cA),(13,cB)] := rfl
 simp [Particles.energy,SS,Particles.confine,Particles.restrict,molecule,kinetic,coulomb,this,nuclearRepulsion,dab,VV,dd,show (16:ℝ)*13=208 by norm_num]
def er (e c y) := ‖y-c‖⁻¹-(rh e c y)⁻¹
lemma pw (H:Facts) {e} (p:0<e) (x:X 29) (n:∀i j,i≠j→x i≠x j):-2353.0≤VV x+∑i,(16*er e cA (x i)+13*er e cB (x i))+∑i,(WW 16 1.2716 (rh e cA (x i))+WW 13 2.6094 (rh e cB (x i))) := by
 let a i:=GG 0.0941 1.2716 (rh e cA (x i))
 let b i:=GG 0.1217 2.6094 (rh e cB (x i))
 have u (i j) (h:j∈Iio i):a i*a j+b i*b j≤1/‖x i-x j‖ := by
  have n:=n i j (mem_Iio.1 h).ne'
  --> n : x i ≠ x j
  have:0≤1/‖x i-x j‖ := by positivity
  simp only [a,b,GG];/-> ⊢ (((if rh e cA (x i) < 1.2716 then gg 941e-4 (rh e cA (x i)) else 0) * if rh e cA (x j) < 1.2716 then gg 941e-4 (rh e cA (x j)) else 0) + (if rh e cB (x i) < 2.6094 then gg 0.1217 (rh e cB (x i)) else 0) * if rh e cB (x j) < 2.6094 then gg 0.1217 (rh e cB (x j)) else 0) ≤ 1 / ‖x i - x j‖ -/ split_ifs <;> linarith [tri p (x i),tri p (x j),gp p 0.0941 cA _ _ (by norm_num) n,gp p 0.1217 cB _ _ (by norm_num) n]
 have v:=sum_le_sum (s:=univ) fun i _=>sum_le_sum (u i)
 --> v : ∑ i, ∑ i_1 < i, (a i * a i_1 + b i * b i_1) ≤ ∑ i, ∑ i_1 < i, 1 / ‖x i - x i_1‖
 have w:=sum_le_sum (s:=univ) fun i _=>rad H (rp p _ _) (rp p _ _) (tri p (x i))
 --> w : ∑ i, -52.394 ≤ ∑ i, (WW 16 1.2716 (rh e cA (x i)) + WW 13 2.6094 (rh e cB (x i)) - 16 / rh e cA (x i) - 13 / rh e cB (x i) + 37.434 * GG 941e-4 1.2716 (rh e cA (x i)) + 19.2901 * GG 0.1217 2.6094 (rh e cB (x i)) - GG 941e-4 1.2716 (rh e cA (x i)) ^ 2 / 2 - GG 0.1217 2.6094 (rh e cB (x i)) ^ 2 / 2)
 have A:=rk a 37.434
 --> A : ∑ i, (37.434 * a i - a i ^ 2 / 2 - ∑ j < i, a i * a j) ≤ 37.434 ^ 2 / 2
 have B:=rk b 19.2901
 --> B : ∑ i, (19.2901 * b i - b i ^ 2 / 2 - ∑ j < i, b i * b j) ≤ 19.2901 ^ 2 / 2
 simp only [VV,er,a,b,mul_sub,div_eq_mul_inv,sum_add_distrib,sum_sub_distrib,sum_const,card_univ,Fintype.card_fin,nsmul_eq_mul,Nat.cast_ofNat] at v w A B ⊢
 --> v : ∑ x_1, ∑ x_2 < x_1, GG 941e-4 1.2716 (rh e cA (x x_1)) * GG 941e-4 1.2716 (rh e cA (x x_2)) + ∑ x_1, ∑ x_2 < x_1, GG 0.1217 2.6094 (rh e cB (x x_1)) * GG 0.1217 2.6094 (rh e cB (x x_2)) ≤ ∑ x_1, ∑ x_2 < x_1, 1 * ‖x x_1 - x x_2‖⁻¹
 --> w : 29 * -52.394 ≤ ∑ x_1, WW 16 1.2716 (rh e cA (x x_1)) + ∑ x_1, WW 13 2.6094 (rh e cB (x x_1)) - ∑ x_1, 16 * (rh e cA (x x_1))⁻¹ - ∑ x_1, 13 * (rh e cB (x x_1))⁻¹ + ∑ x_1, 37.434 * GG 941e-4 1.2716 (rh e cA (x x_1)) + ∑ x_1, 19.2901 * GG 0.1217 2.6094 (rh e cB (x x_1)) - ∑ x_1, GG 941e-4 1.2716 (rh e cA (x x_1)) ^ 2 * 2⁻¹ - ∑ x_1, GG 0.1217 2.6094 (rh e cB (x x_1)) ^ 2 * 2⁻¹
 --> A : ∑ x_1, 37.434 * GG 941e-4 1.2716 (rh e cA (x x_1)) - ∑ x_1, GG 941e-4 1.2716 (rh e cA (x x_1)) ^ 2 * 2⁻¹ - ∑ x_1, ∑ x_2 < x_1, GG 941e-4 1.2716 (rh e cA (x x_1)) * GG 941e-4 1.2716 (rh e cA (x x_2)) ≤ 37.434 ^ 2 * 2⁻¹
 --> B : ∑ x_1, 19.2901 * GG 0.1217 2.6094 (rh e cB (x x_1)) - ∑ x_1, GG 0.1217 2.6094 (rh e cB (x x_1)) ^ 2 * 2⁻¹ - ∑ x_1, ∑ x_2 < x_1, GG 0.1217 2.6094 (rh e cB (x x_1)) * GG 0.1217 2.6094 (rh e cB (x x_2)) ≤ 19.2901 ^ 2 * 2⁻¹
 --> ⊢ -2353.0 ≤ ∑ x_1, ∑ x_2 < x_1, 1 * ‖x x_1 - x x_2‖⁻¹ - (∑ x_1, 16 * ‖x x_1 - cA‖⁻¹ + ∑ x_1, 13 * ‖x x_1 - cB‖⁻¹) + 208 * 3.881⁻¹ + (∑ x_1, 16 * ‖x x_1 - cA‖⁻¹ - ∑ x_1, 16 * (rh e cA (x x_1))⁻¹ + (∑ x_1, 13 * ‖x x_1 - cB‖⁻¹ - ∑ x_1, 13 * (rh e cB (x x_1))⁻¹)) + (∑ x_1, WW 16 1.2716 (rh e cA (x x_1)) + ∑ x_1, WW 13 2.6094 (rh e cB (x x_1)))
 linarith
lemma ane (i:Fin 29) (c:Space):∀ᵐx:X 29,x i≠c := Measure.ae_eval_ne (fun _:Fin 29=>(volume:Measure Space)) i c
lemma ainj:∀ᵐx:X 29,∀i j,i≠j→x i≠x j := by
 simp only [eventually_all];intro i j n
 --> i j : Fin 29;  n : i ≠ j  ⊢ ∀ᵐ (x : X 29), x i ≠ x j
 have:=Measure.addHaar_submodule (volume:Measure (X 29)) (LinearMap.eqLocus (LinearMap.proj i:X 29→ₗ[ℝ]Space) (LinearMap.proj j)) (fun h=>by
  --> h : (LinearMap.proj i).eqLocus (LinearMap.proj j) = ⊤  ⊢ False
  have:=Submodule.eq_top_iff'.1 h (Pi.single i (ee 0))
  --> this : Pi.single i (ee 0) ∈ (LinearMap.proj i).eqLocus (LinearMap.proj j)
  simp [n.symm] at this)
 --> this : volume ↑((LinearMap.proj i).eqLocus (LinearMap.proj j)) = 0
 exact measure_eq_zero_iff_ae_notMem.1 this
def ep (n:ℕ):ℝ := 1/(n+1)
lemma epp (n):0<ep n := by unfold ep;positivity
lemma erl {f:X 29→ℝ} (h:Te f) (i c):(∀n,Integrable fun x=>er (ep n) c (x i)*f x^2)∧Tendsto (fun n=>∫x,er (ep n) c (x i)*f x^2) atTop (𝓝 0) := by
 have hc:=h.c
 --> hc : Continuous f
 have m (n):AEStronglyMeasurable (fun x=>er (ep n) c (x i)*f x^2) volume := Measurable.aestronglyMeasurable (by unfold er rh;/-> n : ℕ  ⊢ Measurable fun x => (‖x i - c‖⁻¹ - (√(‖x i - c‖ ^ 2 + ep n))⁻¹) * f x ^ 2 -/ fun_prop)
 have a:=(ane i c).mono fun x n=>norm_pos_iff.2 (sub_ne_zero.2 n)
 --> a : ∀ᵐ (x : X 29), 0 < ‖x i - c‖
 have b (n):∀ᵐx:X 29,‖er (ep n) c (x i)*f x^2‖≤‖x i-c‖⁻¹*f x^2 := a.mono fun x p=>by
  --> n : ℕ;  x : X 29;  p : 0 < ‖x i - c‖  ⊢ ‖er (ep n) c (x i) * f x ^ 2‖ ≤ ‖x i - c‖⁻¹ * f x ^ 2
  rw [er,Real.norm_of_nonneg (mul_nonneg (sub_nonneg.2 (inv_anti₀ p (rl (epp n) _ _))) (sq_nonneg _))]
  --> ⊢ (‖x i - c‖⁻¹ - (rh (ep n) c (x i))⁻¹) * f x ^ 2 ≤ ‖x i - c‖⁻¹ * f x ^ 2
  exact mul_le_mul_of_nonneg_right (sub_le_self _ (inv_pos.2 (rp (epp n) _ _)).le) (sq_nonneg _)
 refine ⟨fun n=>(h.ic i c).mono' (m n) (b n),?_⟩
 --> ⊢ Tendsto (fun n => ∫ (x : X 29), er (ep n) c (x i) * f x ^ 2) atTop (𝓝 0)
 simpa using tendsto_integral_of_dominated_convergence (F:=fun n x=>er (ep n) c (x i)*f x^2) (f:=fun _=>(0:ℝ)) _ m (h.ic i c) b (a.mono fun x p=>by
  --> x : X 29;  p : 0 < ‖x i - c‖  ⊢ Tendsto (fun n => er (ep n) c (x i) * f x ^ 2) atTop (𝓝 0)
  have t:Tendsto ep atTop (𝓝 0) := tendsto_one_div_add_atTop_nhds_zero_nat
  have q:=(((t.const_add (‖x i-c‖^2)).sqrt.inv₀ (by positivity)).const_sub ‖x i-c‖⁻¹).mul_const (f x^2)
  --> q : Tendsto (fun x_1 => (‖x i - c‖⁻¹ - (√(‖x i - c‖ ^ 2 + ep x_1))⁻¹) * f x ^ 2) atTop (𝓝 ((‖x i - c‖⁻¹ - (√(‖x i - c‖ ^ 2 + 0))⁻¹) * f x ^ 2))
  rw [add_zero,Real.sqrt_sq p.le,sub_self,zero_mul] at q
  --> q : Tendsto (fun x_1 => (‖x i - c‖⁻¹ - (√(‖x i - c‖ ^ 2 + ep x_1))⁻¹) * f x ^ 2) atTop (𝓝 0)
  exact q)
lemma low (H:Facts) (f) (s:SS.IsState f):-2353.0≤SS.energy f := by
 have h:Te f := ⟨s.1,s.2.1⟩
 rw [en]
 --> ⊢ -2353.0 ≤ ∫ (x : X 29), ∑ i, ∑ k, dd f i k x ^ 2 / 2 + VV x * f x ^ 2
 by_cases I:Integrable fun x=>(∑i,∑k,dd f i k x^2/2)+VV x*f x^2
 swap
 --> I : ¬Integrable (fun x => ∑ i, ∑ k, dd f i k x ^ 2 / 2 + VV x * f x ^ 2) volume
 · rw [integral_undef I];/-> ⊢ -2353.0 ≤ 0 -/ norm_num
 --> I : Integrable (fun x => ∑ i, ∑ k, dd f i k x ^ 2 / 2 + VV x * f x ^ 2) volume
 let E n i x:=16*(er (ep n) cA (x i)*f x^2)+13*(er (ep n) cB (x i)*f x^2)
 have j (n i c) (z:ℝ):=((erl h i c).1 n).const_mul z
 --> j : ∀ (n : ℕ) (i : Fin 29) (c : Space) (z : ℝ), Integrable (fun x => z * (er (ep n) c (x i) * f x ^ 2)) volume
 have J (n i):Integrable (E n i) := (j ..).add (j ..)
 have T (i):Tendsto (fun n=>∫x,E n i x) atTop (𝓝 0) := by
  simp only [E,integral_add (j _ _ _ _) (j _ _ _ _),integral_const_mul]
  --> ⊢ Tendsto (fun n => 16 * ∫ (a : X 29), er (ep n) cA (a i) * f a ^ 2 ∂volume + 13 * ∫ (a : X 29), er (ep n) cB (a i) * f a ^ 2 ∂volume) atTop (𝓝 0)
  simpa using ((erl h i cA).2.const_mul 16).add ((erl h i cB).2.const_mul 13)
 have U:=tendsto_finset_sum univ fun i _=>T i
 --> U : Tendsto (fun b => ∑ c, ∫ (x : Fin 29 → Space), E b c x) atTop (𝓝 (∑ c, 0))
 rw [sum_const_zero] at U
 --> U : Tendsto (fun b => ∑ c, ∫ (x : Fin 29 → Space), E b c x) atTop (𝓝 0)
 refine sub_nonpos.1 (ge_of_tendsto' U fun n=>?_)
 --> n : ℕ
 --> ⊢ -2353.0 - ∫ (x : X 29), ∑ i, ∑ k, dd f i k x ^ 2 / 2 + VV x * f x ^ 2 ≤ ∑ c, ∫ (x : Fin 29 → Space), E n c x
 have p:=epp n
 --> p : 0 < ep n
 let F k y:=FF 16 1.2716 (ep n) cA k y+FF 13 2.6094 (ep n) cB k y
 let D k y:=DD 16 1.2716 (ep n) cA k y+DD 13 2.6094 (ep n) cB k y
 have P:=psum fun i=>psum fun k=>ibp h i k (F:=F k) (D:=D k) ((fc p ..).1.add (fc p ..).1) ((fc p ..).2.add (fc p ..).2) fun y=>(fd p _ _ _ k y).add (fd p _ _ _ k y)
 --> P : Po fun x => ∑ i, ∑ i_1, (D i_1 (x i) * (f x ^ 2 / 2) + F i_1 (x i) * (f x * dd f i i_1 x))
 have Q (x:X 29) (i): -(∑k,(D k (x i)*(f x^2/2)+F k (x i)*(f x*dd f i k x)))+(WW 16 1.2716 (rh (ep n) cA (x i))+WW 13 2.6094 (rh (ep n) cB (x i)))*f x^2≤∑k,dd f i k x^2/2 := by
  have z (k):FF 16 1.2716 (ep n) cA k (x i)*FF 13 2.6094 (ep n) cB k (x i)=0 := by
   rcases le_total 1.2716 (rh (ep n) cA (x i)) with a|a
   --> a : 1.2716 ≤ rh (ep n) cA (x i)
   · simp [FF,tz (by norm_num) a]
   --> a : rh (ep n) cA (x i) ≤ 1.2716
   · have b:2.6094≤rh (ep n) cB (x i) := by linarith [tri p (x i)]
     simp [FF,tz (by norm_num) b]
  have a:=fw p 16 1.2716 cA (x i) (by norm_num) (by norm_num)
  --> a : 2 * WW 16 1.2716 (rh (ep n) cA (x i)) ≤ ∑ k, (DD 16 1.2716 (ep n) cA k (x i) - FF 16 1.2716 (ep n) cA k (x i) ^ 2)
  have b:=fw p 13 2.6094 cB (x i) (by norm_num) (by norm_num)
  --> b : 2 * WW 13 2.6094 (rh (ep n) cB (x i)) ≤ ∑ k, (DD 13 2.6094 (ep n) cB k (x i) - FF 13 2.6094 (ep n) cB k (x i) ^ 2)
  have c (k):=sq_nonneg (dd f i k x+F k (x i)*f x)
  --> c : ∀ (k : Fin 3), 0 ≤ (dd f i k x + F k (x i) * f x) ^ 2
  simp only [Fin.sum_univ_three,F,D] at a b c ⊢
  --> c : ∀ (k : Fin 3), 0 ≤ (dd f i k x + (FF 16 1.2716 (ep n) cA k (x i) + FF 13 2.6094 (ep n) cB k (x i)) * f x) ^ 2
  --> a : … ≤ DD 16 1.2716 (ep n) cA 0 (x i) - FF 16 1.2716 (ep n) cA 0 (x i) ^ 2 + (DD 16 1.2716 (ep n) cA 1 (x i) - FF 16 1.2716 (ep n) cA 1 (x i) ^ 2) + (DD 16 1.2716 (ep n) cA 2 (x i) - FF 16 1.2716 (ep n) cA 2 (x i) ^ 2)
  --> b : … ≤ DD 13 2.6094 (ep n) cB 0 (x i) - FF 13 2.6094 (ep n) cB 0 (x i) ^ 2 + (DD 13 2.6094 (ep n) cB 1 (x i) - FF 13 2.6094 (ep n) cB 1 (x i) ^ 2) + (DD 13 2.6094 (ep n) cB 2 (x i) - FF 13 2.6094 (ep n) cB 2 (x i) ^ 2)
  --> ⊢ (long)
  linear_combination f x^2/2*(a+b)+(c 0+c 1+c 2)/2+f x^2*(z 0+z 1+z 2)
 have K:=integrable_finset_sum univ fun i _=>J n i
 --> K : Integrable (fun a => ∑ i, E n i a) volume
 have L:=h.i2.const_mul (-2353.0)
 --> L : Integrable (fun x => -2353.0 * f x ^ 2) volume
 have:=integral_mono_ae (L.sub P.1) (I.add K) (ainj.mono fun x hx=>by
  --> x : X 29;  hx : ∀ (i j : Fin 29), i ≠ j → x i ≠ x j
  --> ⊢ ((fun x => -2353.0 * f x ^ 2) - fun x => ∑ i, ∑ i_1, (D i_1 (x i) * (f x ^ 2 / 2) + F i_1 (x i) * (f x * dd f i i_1 x))) x ≤ ((fun x => …) + fun a => ∑ i, E n i a) x
  have a:=mul_le_mul_of_nonneg_right (pw H p x hx) (sq_nonneg (f x))
  --> a : -2353.0 * f x ^ 2 ≤ (VV x + ∑ i, (16 * er (ep n) cA (x i) + 13 * er (ep n) cB (x i)) + ∑ i, (WW 16 1.2716 (rh (ep n) cA (x i)) + WW 13 2.6094 (rh (ep n) cB (x i)))) * f x ^ 2
  have b:=sum_le_sum (s:=univ) fun i _=>Q x i
  --> b : ∑ i, (-∑ k, (D k (x i) * (f x ^ 2 / 2) + F k (x i) * (f x * dd f i k x)) + (WW 16 1.2716 (rh (ep n) cA (x i)) + WW 13 2.6094 (rh (ep n) cB (x i))) * f x ^ 2) ≤ ∑ i, ∑ k, dd f i k x ^ 2 / 2
  rw [sum_add_distrib,sum_neg_distrib,←sum_mul] at b
  --> b : -∑ x_1, ∑ k, (D k (x x_1) * (f x ^ 2 / 2) + F k (x x_1) * (f x * dd f x_1 k x)) + (∑ i, …) * f x ^ 2 ≤ ∑ i, ∑ k, dd f i k x ^ 2 / 2
  have c:∑i,E n i x=(∑i,(16*er (ep n) cA (x i)+13*er (ep n) cB (x i)))*f x^2 := by simp only [E,sum_mul,add_mul,mul_assoc]
  simp only [Pi.add_apply,Pi.sub_apply];/-> ⊢ -2353.0 * f x ^ 2 - … ≤ … + ∑ i, E n i x -/ linarith)
 --> this : ∫ (x : X 29), ((fun x => -2353.0 * f x ^ 2) - fun x => ∑ i, ∑ i_1, (D i_1 (x i) * (f x ^ 2 / 2) + F i_1 (x i) * (f x * dd f i i_1 x))) x ≤ ∫ (x : X 29), ((fun x => ∑ i, ∑ k, dd f i k x ^ 2 / 2 + VV x * f x ^ 2) + fun a => ∑ i, E n i a) x
 rw [integral_sub' L P.1,integral_add' I K,integral_const_mul,s.2.2.2,integral_finset_sum _ fun i _=>J n i] at this
 --> this : -2353.0 * 1 - ∫ (a : X 29), ∑ i, ∑ i_1, (D i_1 (a i) * (f a ^ 2 / 2) + F i_1 (a i) * (f a * dd f i i_1 a)) ≤ (∫ (a : X 29), ∑ i, ∑ k, dd f i k a ^ 2 / 2 + VV a * f a ^ 2) + ∑ i, ∫ (a : Fin 29 → Space), E n i a
 linarith [P.2]
lemma bump:∃u:ℝ→ℝ,ContDiff ℝ (⊤:ℕ∞) u∧(∀x,u x≠0→|x|≤1)∧0<∫x,u x^2 ∂volume∧∫x,deriv u x^2≤2.501*∫x,u x^2 := by
 let S:=Real.smoothTransition
 have s:ContDiff ℝ (⊤:ℕ∞) S := Real.smoothTransition.contDiff
 have sc:=s.continuous
 --> sc : Continuous S
 have dc:=s.continuous_deriv (by simp)
 --> dc : Continuous (deriv S)
 have s0 (t:ℝ) (h:t≤0):S t=0 := Real.smoothTransition.zero_of_nonpos h
 have s1 (t:ℝ) (h:1<t):S t=1 := Real.smoothTransition.one_of_one_le h.le
 have key (g w:ℝ→ℝ) (c:Continuous g) (d:Continuous w) (a:∀t≤0,g t=0) (b:∀t,1<t→ g t=1):Tendsto (fun n:ℕ=>∫x,(w x*g (n*(1-x^2)))^2) atTop (𝓝 (∫x in (-1)..1,w x^2)) := by
  obtain ⟨C,h⟩:=(isCompact_Icc (a:=(0:ℝ)) (b:=1)).exists_bound_of_continuousOn c.continuousOn
  --> C : ℝ;  h : ∀ x ∈ Set.Icc 0 1, ‖g x‖ ≤ C
  have B (t):‖g t‖≤ max C 1 := by
   by_cases p:t≤0
   --> p : t ≤ 0
   · simp [a t p]
   --> p : ¬t ≤ 0
   by_cases q:1<t
   --> q : 1 < t
   · simp [b t q]
   --> q : ¬1 < t
   exact le_max_of_le_left (h t ⟨by linarith,by linarith⟩)
  rw [intervalIntegral.integral_of_le (by norm_num),integral_Ioc_eq_integral_Ioo]
  --> ⊢ Tendsto … atTop (𝓝 (∫ (t : ℝ) in Set.Ioo (-1) 1, w t ^ 2 ∂volume))
  refine Tendsto.congr (fun n=>setIntegral_eq_integral_of_forall_compl_eq_zero (s:=Set.Ioo (-1) 1) fun x hx=>?_) ?_
  --> n : ℕ;  x : ℝ;  hx : x ∉ Set.Ioo (-1) 1  ⊢ (w x * g (↑n * (1 - x ^ 2))) ^ 2 = 0
  · rw [a _ (mul_nonpos_of_nonneg_of_nonpos (by positivity) (by by_contra!;exact hx ⟨by nlinarith,by nlinarith⟩))];/-> ⊢ (w x * 0) ^ 2 = 0 -/ simp
  --> ⊢ Tendsto (fun n => ∫ (x : ℝ) in Set.Ioo (-1) 1, (w x * g (↑n * (1 - x ^ 2))) ^ 2 ∂volume) atTop …
  refine tendsto_integral_of_dominated_convergence (fun x=>(‖w x‖*max C 1)^2) (fun n=>Continuous.aestronglyMeasurable (by fun_prop)) ((Continuous.integrableOn_Icc (by fun_prop)).mono_set Set.Ioo_subset_Icc_self) (fun n=>.of_forall fun x=>by rw [norm_pow,norm_mul];gcongr;apply B) ?_
  --> ⊢ ∀ᵐ (a : ℝ) ∂volume.restrict (Set.Ioo (-1) 1), Tendsto (fun n => (w a * g (↑n * (1 - a ^ 2))) ^ 2) atTop (𝓝 (w a ^ 2))
  filter_upwards [ae_restrict_mem measurableSet_Ioo] with x hx
  --> x : ℝ;  hx : x ∈ Set.Ioo (-1) 1
  --> ⊢ Tendsto (fun n => (w x * g (↑n * (1 - x ^ 2))) ^ 2) atTop (𝓝 (w x ^ 2))
  have p:0<1-x^2 := by nlinarith [hx.1,hx.2]
  exact tendsto_const_nhds.congr' (((tendsto_natCast_atTop_atTop.atTop_mul_const p).eventually_gt_atTop 1).mono fun n h=>by simp [b _ h])
 have A:=key S (fun x=>1-x^2) sc (by fun_prop) s0 s1
 --> A : Tendsto (fun n => ∫ (x : ℝ), ((1 - x ^ 2) * S (↑n * (1 - x ^ 2))) ^ 2) atTop (𝓝 (∫ (x : ℝ) in -1..1, (1 - x ^ 2) ^ 2))
 have B:=key (fun t=>S t+t*deriv S t) (fun x=> -2*x) (by fun_prop) (by fun_prop) (fun t h=>by
  --> t : ℝ;  h : t ≤ 0  ⊢ S t + t * deriv S t = 0
  have:IsLocalMin S t := .of_forall fun y=>by rw [s0 t h];/-> y : ℝ  ⊢ 0 ≤ S y -/ exact Real.smoothTransition.nonneg y
  simp [s0 t h,this.deriv_eq_zero]) (fun t h=>by
  --> t : ℝ;  h : 1 < t  ⊢ S t + t * deriv S t = 1
  have:IsLocalMax S t := .of_forall fun y=>by rw [s1 t h];/-> y : ℝ  ⊢ S y ≤ 1 -/ exact Real.smoothTransition.le_one y
  simp [s1 t h,this.deriv_eq_zero])
 --> B : Tendsto (fun n => ∫ (x : ℝ), (-2 * x * (S (↑n * (1 - x ^ 2)) + ↑n * (1 - x ^ 2) * deriv S (↑n * (1 - x ^ 2)))) ^ 2) atTop (𝓝 (∫ (x : ℝ) in -1..1, (-2 * x) ^ 2))
 have a:∫x:ℝ in (-1)..1,(1-x^2)^2=16/15 := by
  simp only [sub_sq,←pow_mul]
  --> ⊢ ∫ (x : ℝ) in -1..1, 1 ^ 2 - 2 * 1 * x ^ 2 + x ^ (2 * 2) = 16 / 15
  rw [intervalIntegral.integral_add,intervalIntegral.integral_sub]
  --> ⊢ ((∫ (x : ℝ) in -1..1, 1 ^ 2) - ∫ (x : ℝ) in -1..1, 2 * 1 * x ^ 2) + ∫ (x : ℝ) in -1..1, x ^ (2 * 2) = 16 / 15
  · norm_num
  --> ⊢ IntervalIntegrable (fun x => 1 ^ 2) volume (-1) 1
  all_goals exact Continuous.intervalIntegrable (by fun_prop) _ _
 rw [a] at A
 --> A : Tendsto (fun n => ∫ (x : ℝ), ((1 - x ^ 2) * S (↑n * (1 - x ^ 2))) ^ 2) atTop (𝓝 (16 / 15))
 obtain ⟨n,p,q⟩:=((A.eventually_const_lt (u:=0) (by norm_num)).and (B.eventually_lt (A.const_mul 2.501) (by simp only [mul_pow];norm_num))).exists
 --> n : ℕ;  p : 0 < ∫ (x : ℝ), ((1 - x ^ 2) * S (↑n * (1 - x ^ 2))) ^ 2
 --> q : ∫ (x : ℝ), (-2 * x * (S (↑n * (1 - x ^ 2)) + ↑n * (1 - x ^ 2) * deriv S (↑n * (1 - x ^ 2)))) ^ 2 < 2.501 * ∫ (x : ℝ), ((1 - x ^ 2) * S (↑n * (1 - x ^ 2))) ^ 2
 refine ⟨fun x=>(1-x^2)*S (n*(1-x^2)),by fun_prop,fun x h=>?_,p,le_trans (le_of_eq ?_) q.le⟩
 --> x : ℝ;  h : (fun x => (1 - x ^ 2) * S (↑n * (1 - x ^ 2))) x ≠ 0  ⊢ |x| ≤ 1
 · contrapose! h
   --> h : 1 < |x|  ⊢ (1 - x ^ 2) * S (↑n * (1 - x ^ 2)) = 0
   rw [s0 _ (mul_nonpos_of_nonneg_of_nonpos (by positivity) (by nlinarith only [h,sq_abs x])),mul_zero]
 --> ⊢ ∫ (x : ℝ), deriv (fun x => (1 - x ^ 2) * S (↑n * (1 - x ^ 2))) x ^ 2 = ∫ (x : ℝ), (-2 * x * (S (↑n * (1 - x ^ 2)) + ↑n * (1 - x ^ 2) * deriv S (↑n * (1 - x ^ 2)))) ^ 2
 congr 1;ext x;congr 1
 --> x : ℝ  ⊢ … = -2 * x * …
 have d:=(hasDerivAt_pow 2 x).const_sub 1
 --> d : HasDerivAt (fun x => 1 - x ^ 2) (-(↑2 * x ^ (2 - 1))) x
 refine (d.fun_mul ((s.differentiable (by simp) _).hasDerivAt.comp x (d.const_mul (n:ℝ)))).deriv.trans ?_
 --> ⊢ -(↑2 * x ^ (2 - 1)) * (S ∘ fun y => ↑n * (1 - y ^ 2)) x + (1 - x ^ 2) * (deriv S (↑n * (1 - x ^ 2)) * (↑n * -(↑2 * x ^ (2 - 1)))) = …
 simp;/-> ⊢ -(2 * x * S (↑n * (1 - x ^ 2))) + -((1 - x ^ 2) * (deriv S (↑n * (1 - x ^ 2)) * (↑n * (2 * x)))) = -(2 * x * …) -/ ring
lemma bump2 (c h:ℝ) (p:0<h):∃u:ℝ→ℝ,ContDiff ℝ (⊤:ℕ∞) u∧(∀x,u x≠0→|x-c|≤h)∧(∫x,u x^2)=1∧∫x,deriv u x^2≤2.501/h^2 := by
 obtain ⟨u,s,z,a,b⟩:=bump
 --> u : ℝ → ℝ;  s : ContDiff ℝ (↑⊤) u;  z : ∀ (x : ℝ), u x ≠ 0 → |x| ≤ 1;  a : 0 < ∫ (x : ℝ), u x ^ 2
 --> b : ∫ (x : ℝ), deriv u x ^ 2 ≤ 2.501 * ∫ (x : ℝ), u x ^ 2
 have k (g:ℝ→ℝ) (t:ℝ):∫x,(t*g ((x-c)/h))^2=t^2*(h*∫x,g x^2) := by
  simp only [mul_pow];/-> ⊢ ∫ (x : ℝ), t ^ 2 * g ((x - c) / h) ^ 2 = t ^ 2 * (h * ∫ (x : ℝ), g x ^ 2) -/ rw [integral_const_mul,integral_sub_right_eq_self (fun x=>g (x/h)^2),Measure.integral_comp_div (fun x=>g x^2),abs_of_pos p,smul_eq_mul]
 obtain ⟨t,e⟩:∃t:ℝ,t^2=1/(h*∫x,u x^2) := ⟨_,Real.sq_sqrt (by positivity)⟩
 refine ⟨fun x=>t*u ((x-c)/h),by fun_prop,fun x n=>?_,by rw [k,e];field_simp,?_⟩
 --> x : ℝ;  n : (fun x => t * u ((x - c) / h)) x ≠ 0  ⊢ |x - c| ≤ h
 · have:=z _ (right_ne_zero_of_mul n);/-> this : |(x - c) / h| ≤ 1 -/ rwa [abs_div,abs_of_pos p,div_le_one p] at this
 --> ⊢ ∫ (x : ℝ), deriv (fun x => t * u ((x - c) / h)) x ^ 2 ≤ 2.501 / h ^ 2
 have d (x):deriv (fun x=>t*u ((x-c)/h)) x=t/h*deriv u ((x-c)/h) :=
  (((s.differentiable (by simp) _).hasDerivAt.comp x (((hasDerivAt_id' x).sub_const c).div_const h)).const_mul t).deriv.trans (by ring)
 simp only [d];rw [k,div_pow,e];grw [b];apply le_of_eq;/-> ⊢ 1 / (h * ∫ (x : ℝ), u x ^ 2) / h ^ 2 * (h * (2.501 * ∫ (x : ℝ), u x ^ 2)) = 2.501 / h ^ 2 -/ field_simp
lemma fub {N} (g:Fin N×Fin 3→ℝ→ℝ):∫x:X N,∏p,g p (x p.1 p.2)=∏p,∫t,g p t := by
 simp only [Fintype.prod_prod_type]
 --> ⊢ ∫ (x : X N), ∏ x_1, ∏ x_2, g (x_1, x_2) ((x x_1).ofLp x_2) = ∏ x, ∏ y, ∫ (t : ℝ), g (x, y) t
 rw [integral_fintype_prod_volume_eq_prod (fun i (y:Space)=>∏k,g (i,k) (y k))]
 --> ⊢ ∏ i, ∫ (x : Space), ∏ k, g (i, k) (x.ofLp k) = ∏ x, ∏ y, ∫ (t : ℝ), g (x, y) t
 refine prod_congr rfl fun i _=>?_
 --> i : Fin N;  x✝ : i ∈ univ  ⊢ ∫ (x : Space), ∏ k, g (i, k) (x.ofLp k) = ∏ y, ∫ (t : ℝ), g (i, y) t
 rw [←integral_fintype_prod_volume_eq_prod]
 --> ⊢ ∫ (x : Space), ∏ k, g (i, k) (x.ofLp k) = ∫ (x : Fin 3 → ℝ), ∏ i_1, g (i, i_1) (x i_1)
 exact (EuclideanSpace.volume_preserving_symm_measurableEquiv_toLp (Fin 3)).integral_comp' (fun y=>∏k,g (i,k) (y k))
def Bx (i:ℕ) (y:Space) := ∀k:Fin 3,|y k-cc i k|≤hh i k
def KK {N} (f:X N→ℝ) (x) := ∑i,∑k,dd f i k x^2/2
lemma prd (N) (H:∀i<N,∀k<3,0<hh i k):∃f:X N→ℝ,Te f∧(∀x∈tsupport f,∀i:Fin N,Bx i (x i))∧(∫x,f x^2)=1∧∫x,KK f x≤∑i:Fin N,∑k:Fin 3,2.501/hh i k^2/2 := by
 choose u s z a b using fun p:Fin N×Fin 3=>bump2 (cc p.1 p.2) _ (H _ p.1.2 _ p.2.2)
 --> u : Fin N × Fin 3 → ℝ → ℝ;  s : ∀ (p : Fin N × Fin 3), ContDiff ℝ (↑⊤) (u p)
 --> z : ∀ (p : Fin N × Fin 3) (x : ℝ), u p x ≠ 0 → |x - cc ↑p.1 ↑p.2| ≤ hh ↑p.1 ↑p.2
 --> a : ∀ (p : Fin N × Fin 3), ∫ (x : ℝ), u p x ^ 2 = 1
 --> b : ∀ (p : Fin N × Fin 3), ∫ (x : ℝ), deriv (u p) x ^ 2 ≤ 2.501 / hh ↑p.1 ↑p.2 ^ 2
 let f (x:X N):=∏p,u p (x p.1 p.2)
 have Z (x) (h:x∈tsupport f) (i:Fin N):Bx i (x i) := fun k=>
  closure_minimal (t:={x:X N| |x i k-cc i k|≤hh i k}) (fun x (h:f x≠0)=>z (i,k) _ (prod_ne_zero_iff.1 h (i,k) (mem_univ _))) (isClosed_le (by fun_prop) (by fun_prop)) h
 have T:Te f := ⟨contDiff_prod fun p _=>(s p).comp (by fun_prop),
  ((isCompact_univ_pi fun i:Fin N=>isCompact_univ_pi fun k:Fin 3=>isCompact_closedBall (cc i k) (hh i k)).image (f:=fun x i=>(WithLp.toLp 2 (x i):Space)) (by fun_prop)).of_isClosed_subset (isClosed_tsupport _) fun x h=>⟨fun i k=>x i k,fun i _ k _=>Z x h i k,rfl⟩⟩
 refine ⟨f,T,Z,by simp only [f,←prod_pow];rw [fub fun p t=>u p t^2];simp [a],?_⟩
 --> ⊢ ∫ (x : X N), KK f x ≤ ∑ i, ∑ k, 2.501 / hh ↑i ↑k ^ 2 / 2
 unfold KK
 --> ⊢ ∫ (x : X N), ∑ i, ∑ k, dd f i k x ^ 2 / 2 ≤ ∑ i, ∑ k, 2.501 / hh ↑i ↑k ^ 2 / 2
 rw [integral_finset_sum _ fun i _=>integrable_finset_sum _ fun k _=>T.id2 i k];refine sum_le_sum fun i _=>?_
 --> i : Fin N;  x✝ : i ∈ univ  ⊢ ∫ (a : X N), ∑ i_1, dd f i i_1 a ^ 2 / 2 ≤ ∑ k, 2.501 / hh ↑i ↑k ^ 2 / 2
 rw [integral_finset_sum _ fun k _=>T.id2 i k];refine sum_le_sum fun k _=>?_
 --> k : Fin 3;  x✝ : k ∈ univ  ⊢ ∫ (a : X N), dd f i k a ^ 2 / 2 ≤ 2.501 / hh ↑i ↑k ^ 2 / 2
 let v p:=if p=(i,k) then deriv (u p) else u p
 have d (x):dd f i k x=∏p,v p (x p.1 p.2) := by
  apply (T.ld i k x).unique
  --> ⊢ HasDerivAt (fun t => f (x + t • Pi.single i (ee k))) (∏ p, v p ((x p.1).ofLp p.2)) 0
  simp only [f,←mul_prod_erase univ _ (mem_univ (i,k))]
  --> ⊢ HasDerivAt (fun t => u (i, k) (((x + t • Pi.single i (ee k)) i).ofLp k) * ∏ x_1 ∈ univ.erase (i, k), u x_1 (((x + t • Pi.single i (ee k)) x_1.1).ofLp x_1.2)) (v (i, k) ((x i).ofLp k) * ∏ x_1 ∈ univ.erase (i, k), v x_1 ((x x_1.1).ofLp x_1.2)) 0
  have e (t:ℝ):∏p∈univ.erase (i,k),u p ((x+t•(Pi.single i (ee k):X N):X N) p.1 p.2)=∏p∈univ.erase (i,k),v p (x p.1 p.2) := prod_congr rfl fun ⟨j,l⟩ h=>by
   --> t : ℝ;  x✝ : Fin N × Fin 3;  j : Fin N;  l : Fin 3;  h : (j, l) ∈ univ.erase (i, k)
   --> ⊢ u (j, l) (((x + t • Pi.single i (ee k)) (j, l).1).ofLp (j, l).2) = v (j, l) ((x (j, l).1).ofLp (j, l).2)
   have n:=ne_of_mem_erase h
   --> n : (j, l) ≠ (i, k)
   by_cases q:j=i
   --> q : j = i
   · have:l≠k := fun r=>n (by rw [q,r])
     simp [v,q,this]
   --> q : ¬j = i
   · simp [v,q]
  simp only [e];apply HasDerivAt.mul_const
  --> ⊢ HasDerivAt (fun y => u (i, k) (((x + y • Pi.single i (ee k)) i).ofLp k)) (v (i, k) ((x i).ofLp k)) 0
  simpa [v] using ((s (i,k)).differentiable (by simp) _).hasDerivAt.comp_const_add (x i k) 0
 simp only [integral_div,d,←prod_pow]
 --> ⊢ (∫ (a : X N), ∏ x, v x ((a x.1).ofLp x.2) ^ 2) / 2 ≤ 2.501 / hh ↑i ↑k ^ 2 / 2
 rw [fub fun p t=>v p t^2,prod_eq_single (i,k) (fun p _ n=>by simp [v,n,a]) (by simp)]
 --> ⊢ (∫ (t : ℝ), v (i, k) t ^ 2) / 2 ≤ 2.501 / hh ↑i ↑k ^ 2 / 2
 simp only [v,if_true];/-> ⊢ (∫ (t : ℝ), deriv (u (i, k)) t ^ 2) / 2 ≤ 2.501 / hh ↑i ↑k ^ 2 / 2 -/ linarith [b (i,k)]
lemma sqs {I} [Fintype I] (g:I→ℝ) (h:∀i j,g i≠0→ g j≠0→i=j):(∑i,g i)^2=∑i,g i^2 := by
 simp only [sq,sum_mul_sum];exact sum_congr rfl fun i _=>Fintype.sum_eq_single i fun j n=>by grind
lemma anti {N} (f:X N→ℝ) (T:Te f) (n:∫x,f x^2=1) (D:∀(x:X N) (s t:Equiv.Perm (Fin N)),x∘s∈tsupport f→x∘t∈tsupport f→s=t):
 ∃g:X N→ℝ,Te g∧Pauli 15 g∧(∫x,g x^2)=1∧(∫x,KK g x)=(∫x,KK f x)∧∀x,g x≠0→∃s:Equiv.Perm (Fin N),x∘s∈tsupport f := by
 let P:=Equiv.Perm (Fin N)
 obtain ⟨t,e⟩:∃t:ℝ,t^2=1/Fintype.card P := ⟨_,Real.sq_sqrt (by positivity)⟩
 let c (s:P):ℝ:=t*((Equiv.Perm.sign s:ℤ):ℝ)
 have c2 (s):c s^2=t^2 := by rcases Int.units_eq_one_or (Equiv.Perm.sign s) with h|h <;> simp [c,h]
 let L (s:P):X N≃L[ℝ]X N:=(LinearEquiv.funCongrLeft ℝ Space s).toContinuousLinearEquiv
 let g (x:X N):=∑s:P,c s*f (x∘s)
 have Z (x) (h:g x≠0):∃s:P,x∘s∈tsupport f := by
  obtain ⟨s,_,h⟩:=exists_ne_zero_of_sum_ne_zero h
  --> s : P;  left✝ : s ∈ univ;  h : c s * f (x ∘ ⇑s) ≠ 0
  exact ⟨s,subset_closure (right_ne_zero_of_mul h)⟩
 have G:Te g := ⟨ContDiff.sum fun s _=>contDiff_const.mul (T.s.comp (L s).contDiff),HasCompactSupport.intro (isCompact_iUnion fun s=>(L s).toHomeomorph.isCompact_preimage.2 T.k) fun x h=>by by_contra q;/-> x : X N;  h : x ∉ ⋃ i, ⇑(L i).toHomeomorph ⁻¹' tsupport f;  q : ¬g x = 0  ⊢ False -/ exact h (Set.mem_iUnion.2 (Z x q))⟩
 have I (w:X N→ℝ) (h:Integrable w):∫x:X N,∑s:P,t^2*w (x∘s)=∫x,w x := by
  have m (s:P):MeasurePreserving (fun x:X N=>x∘s) volume volume := volume_preserving_arrowCongr' s.symm (MeasurableEquiv.refl Space) (.id _)
  have q (s:P):∫x:X N,w (x∘s)=∫x,w x := (m s).integral_comp (L s).toHomeomorph.measurableEmbedding w
  rw [integral_finset_sum]
  --> ⊢ ∑ i, ∫ (a : X N), t ^ 2 * w (a ∘ ⇑i) = ∫ (x : X N), w x
  · simp [integral_const_mul,q,e]
  --> ⊢ ∀ i ∈ univ, Integrable (fun x => t ^ 2 * w (x ∘ ⇑i)) volume
  exact fun s _=>((m s).integrable_comp_of_integrable h).const_mul _
 refine ⟨g,G,fun i j h _ x=>?_,?_,?_,Z⟩
 --> i j : Fin N;  h : i ≠ j;  x✝ : ↑i < 15 ↔ ↑j < 15;  x : Fin N → Space
 --> ⊢ g (x ∘ ⇑(Equiv.swap i j)) = -g x
 · simp only [g,←sum_neg_distrib]
   --> ⊢ ∑ s, c s * f ((x ∘ ⇑(Equiv.swap i j)) ∘ ⇑s) = ∑ x_1, -(c x_1 * f (x ∘ ⇑x_1))
   refine Fintype.sum_equiv (Equiv.mulLeft (Equiv.swap i j)) _ _ fun s=>?_
   --> s : Equiv.Perm (Fin N)
   --> ⊢ … = -(c ((Equiv.mulLeft (Equiv.swap i j)) s) * f (x ∘ ⇑((Equiv.mulLeft (Equiv.swap i j)) s)))
   simp [c,P,h,Function.comp_assoc]
 --> ⊢ ∫ (x : X N), g x ^ 2 = 1
 · rw [←n,←I _ T.i2];congr 1;ext x
   --> x : X N  ⊢ g x ^ 2 = ∑ s, t ^ 2 * f (x ∘ ⇑s) ^ 2
   rw [sqs _ fun s r a b=>D x s r (subset_closure (right_ne_zero_of_mul a)) (subset_closure (right_ne_zero_of_mul b))]
   --> ⊢ ∑ i, (c i * f (x ∘ ⇑i)) ^ 2 = ∑ s, t ^ 2 * f (x ∘ ⇑s) ^ 2
   simp only [mul_pow,c2];/-> ⊢ ∑ x_1, t ^ 2 * f (x ∘ ⇑x_1) ^ 2 = ∑ s, t ^ 2 * f (x ∘ ⇑s) ^ 2 -/ rfl
 --> ⊢ ∫ (x : X N), KK g x = ∫ (x : X N), KK f x
 rw [←I (KK f) T.ik];congr 1;ext x
 --> x : X N  ⊢ KK g x = ∑ s, t ^ 2 * KK f (x ∘ ⇑s)
 have z {i k x} (h:dd f i k x≠0):x∈tsupport f := by by_contra q;/-> q : x ∉ tsupport f  ⊢ False -/ simp [dd,fderiv_of_notMem_tsupport ℝ q] at h
 have d (i k):dd g i k x^2=∑s:P,(c s*dd f (s.symm i) k (x∘s))^2 := by
  rw [←sqs _ fun s r a b=>D x s r (z (right_ne_zero_of_mul a)) (z (right_ne_zero_of_mul b))];congr 1
  --> ⊢ dd g i k x = ∑ i_1, c i_1 * dd f ((Equiv.symm i_1) i) k (x ∘ ⇑i_1)
  refine (G.ld i k x).unique (HasDerivAt.fun_sum fun s _=>HasDerivAt.const_mul _ ?_)
  --> s : P;  x✝ : s ∈ univ
  --> ⊢ HasDerivAt (fun t => f ((x + t • Pi.single i (ee k)) ∘ ⇑s)) (dd f ((Equiv.symm s) i) k (x ∘ ⇑s)) 0
  refine (T.ld (s.symm i) k (x∘s)).congr_of_eventuallyEq (.of_forall fun t=>congrArg f (funext fun j=>?_))
  --> e : t✝ ^ 2 = 1 / ↑(Fintype.card P);  c2 : ∀ (s : P), c s ^ 2 = t✝ ^ 2
  --> I : ∀ (w : X N → ℝ), Integrable w volume → ∫ (x : X N), ∑ s, t✝ ^ 2 * w (x ∘ ⇑s) = ∫ (x : X N), w x
  --> j : Fin N
  --> ⊢ ((x + t • Pi.single i (ee k)) ∘ ⇑s) j = (x ∘ ⇑s + t • Pi.single ((Equiv.symm s) i) (ee k)) j
  simp [Pi.single_apply,Equiv.eq_symm_apply]
 simp only [KK,d,mul_pow,c2,sum_div,mul_sum,mul_div_assoc]
 --> ⊢ ∑ x_1, ∑ x_2, ∑ x_3, t ^ 2 * (dd f ((Equiv.symm x_3) x_1) x_2 (x ∘ ⇑x_3) ^ 2 / 2) = ∑ s, ∑ x_1, ∑ i, t ^ 2 * (dd f x_1 i (x ∘ ⇑s) ^ 2 / 2)
 rw [sum_congr rfl fun i _=>sum_comm,sum_comm]
 --> ⊢ ∑ y, ∑ x_1, ∑ x_2, t ^ 2 * (dd f ((Equiv.symm y) x_1) x_2 (x ∘ ⇑y) ^ 2 / 2) = …
 exact sum_congr rfl fun s _=>Fintype.sum_equiv s.symm _ _ fun _=>rfl
lemma gl {i j x y} (a:Bx i x) (b:Bx j y):gap i j≤‖x-y‖ := by
 rw [gap,EuclideanSpace.norm_eq,sum_range];gcongr with k
 --> k : Fin 3;  a✝ : k ∈ univ  ⊢ max (|cc i ↑k - cc j ↑k| - hh i ↑k - hh j ↑k) 0 ≤ ‖(x - y).ofLp k‖
 refine max_le ?_ (norm_nonneg _)
 --> ⊢ |cc i ↑k - cc j ↑k| - hh i ↑k - hh j ↑k ≤ ‖(x - y).ofLp k‖
 simp only [PiLp.sub_apply,Real.norm_eq_abs]
 --> ⊢ |cc i ↑k - cc j ↑k| - hh i ↑k - hh j ↑k ≤ |x.ofLp k - y.ofLp k|
 linarith [a k,b k,abs_sub_le (cc i k) (x k) (cc j k),abs_sub_le (x k) (y k) (cc j k),abs_sub_comm (x k) (cc i k)]
lemma bl {i x} (a:Bx i x) (k:Fin 3) (z:ℝ):(x k-z)^2≤(|cc i k-z|+hh i k)^2 := by
 rw [←sq_abs];gcongr;/-> ⊢ |x.ofLp k - z| ≤ |cc i ↑k - z| + hh i ↑k -/ linarith [a k,abs_sub_le (x k) (cc i k) z]
lemma fl {i x z} (a:Bx i x) (n:x≠!₂[0,0,z]):(far i z)⁻¹≤‖x-!₂[0,0,z]‖⁻¹ := by
 refine inv_anti₀ (norm_pos_iff.2 (sub_ne_zero.2 n)) (Real.le_sqrt_of_sq_le ?_)
 --> ⊢ ‖x - !₂[0, 0, z]‖ ^ 2 ≤ (|cc i 0| + hh i 0) ^ 2 + (|cc i 1| + hh i 1) ^ 2 + (|cc i 2 - z| + hh i 2) ^ 2
 simpa [ns] using add_le_add (add_le_add (bl a 0 0) (bl a 1 0)) (bl a 2 z)
lemma upp (H:Facts):∃f,SS.IsState f∧SS.energy f≤528.0 := by
 obtain ⟨-,-,h,G,R,U,-⟩:=H
 --> h : ∀ i < 29, ∀ k < 3, 0 < hh i k;  G : ∀ i < 29, ∀ j < 29, i = j ∨ 0 < gap i j
 --> R : ∀ i < 29, ((|cc i 0| + hh i 0) / 2.6) ^ 2 + ((|cc i 1| + hh i 1) / 2.1) ^ 2 + ((|cc i 2| + hh i 2) / 5.8) ^ 2 < 1
 --> U : ∑ i ∈ range 29, ∑ k ∈ range 3, 2.501 / hh i k ^ 2 / 2 + ∑ i ∈ range 29, pot i + 53.6 ≤ 528.0
 obtain ⟨f,T,Z,n,K⟩:=prd 29 h
 --> f : X 29 → ℝ;  T : Te f;  Z : ∀ x ∈ tsupport f, ∀ (i : Fin 29), Bx (↑i) (x i)
 --> n : ∫ (x : X 29), f x ^ 2 = 1;  K : ∫ (x : X 29), KK f x ≤ ∑ i, ∑ k, 2.501 / hh ↑i ↑k ^ 2 / 2
 have G' (i j:Fin 29) (n:i≠j):0<gap i j := (G i i.2 j j.2).resolve_left (Fin.val_ne_of_ne n)
 obtain ⟨g,t,p,m,k,z⟩:=anti f T n fun x s r a b=>Equiv.ext fun i=>by
  --> x : X 29;  s r : Equiv.Perm (Fin 29);  a : x ∘ ⇑s ∈ tsupport f;  b : x ∘ ⇑r ∈ tsupport f;  i : Fin 29
  --> ⊢ s i = r i
  by_contra q
  --> q : ¬s i = r i  ⊢ False
  have:=(G' i (r.symm (s i)) (fun e=>q (r.eq_symm_apply.1 e).symm)).trans_le (gl (Z _ a _) (Z _ b _))
  --> this : 0 < ‖(x ∘ ⇑s) i - (x ∘ ⇑r) ((Equiv.symm r) (s i))‖
  simp at this
 --> g : X 29 → ℝ;  t : Te g;  p : Pauli 15 g;  m : ∫ (x : X 29), g x ^ 2 = 1
 --> k : ∫ (x : X 29), KK g x = ∫ (x : X 29), KK f x;  z : ∀ (x : X 29), g x ≠ 0 → ∃ s, x ∘ ⇑s ∈ tsupport f
 refine ⟨g,⟨t.s,t.k,⟨p,fun x q i=>?_⟩,m⟩,?_⟩
 --> x : Fin 29 → Space;  q : g x ≠ 0;  i : Fin 29  ⊢ x i ∈ region
 · obtain ⟨s,a⟩:=z x q
   --> s : Equiv.Perm (Fin 29);  a : x ∘ ⇑s ∈ tsupport f
   obtain ⟨j,rfl⟩:=s.surjective i
   --> j : Fin 29  ⊢ x (s j) ∈ region
   have b (k):=bl (Z _ a j) k 0
   --> b : ∀ (k : Fin 3), (((x ∘ ⇑s) j).ofLp k - 0) ^ 2 ≤ (|cc ↑j ↑k - 0| + hh ↑j ↑k) ^ 2
   have b0:=b 0;have b1:=b 1;have b2:=b 2
   --> b0 : (((x ∘ ⇑s) j).ofLp 0 - 0) ^ 2 ≤ (|cc ↑j ↑0 - 0| + hh ↑j ↑0) ^ 2
   --> b1 : (((x ∘ ⇑s) j).ofLp 1 - 0) ^ 2 ≤ (|cc ↑j ↑1 - 0| + hh ↑j ↑1) ^ 2
   --> b2 : (((x ∘ ⇑s) j).ofLp 2 - 0) ^ 2 ≤ (|cc ↑j ↑2 - 0| + hh ↑j ↑2) ^ 2
   simp at b0 b1 b2
   --> b0 : (x (s j)).ofLp 0 ^ 2 ≤ (|cc (↑j) 0| + hh (↑j) 0) ^ 2
   --> b1 : (x (s j)).ofLp 1 ^ 2 ≤ (|cc (↑j) 1| + hh (↑j) 1) ^ 2
   --> b2 : (x (s j)).ofLp 2 ^ 2 ≤ (|cc (↑j) 2| + hh (↑j) 2) ^ 2
   simp only [region,Set.mem_setOf_eq]
   --> ⊢ ((x (s j)).ofLp 0 / 2.6) ^ 2 + ((x (s j)).ofLp 1 / 2.1) ^ 2 + ((x (s j)).ofLp 2 / 5.8) ^ 2 < 1
   linear_combination R j j.2+b0/2.6^2+b1/2.1^2+b2/5.8^2
 --> ⊢ SS.energy g ≤ 528.0
 rw [en]
 --> ⊢ ∫ (x : X 29), ∑ i, ∑ k, dd g i k x ^ 2 / 2 + VV x * g x ^ 2 ≤ 528.0
 by_cases I:Integrable fun x=>(∑i,∑k,dd g i k x^2/2)+VV x*g x^2
 swap
 --> I : ¬Integrable (fun x => ∑ i, ∑ k, dd g i k x ^ 2 / 2 + VV x * g x ^ 2) volume
 · rw [integral_undef I];/-> ⊢ 0 ≤ 528.0 -/ norm_num
 --> I : Integrable (fun x => ∑ i, ∑ k, dd g i k x ^ 2 / 2 + VV x * g x ^ 2) volume
 have J:=t.i2.const_mul (∑i:Fin 29,pot i+53.6)
 --> J : Integrable (fun x => (∑ i, pot ↑i + 53.6) * g x ^ 2) volume
 refine (integral_mono_ae I (t.ik.add J) ?_).trans ?_
 swap
 --> ⊢ ∫ (x : X 29), ((fun x => ∑ i, ∑ k, dd g i k x ^ 2 / 2) + fun x => (∑ i, pot ↑i + 53.6) * g x ^ 2) x ≤ 528.0
 · rw [integral_add' t.ik J,integral_const_mul,m];simp only [sum_range] at U;unfold KK at k K;/-> K : ∫ (x : X 29), ∑ i, ∑ k, dd f i k x ^ 2 / 2 ≤ ∑ i, ∑ k, 2.501 / hh ↑i ↑k ^ 2 / 2;  k : ∫ (x : X 29), ∑ i, ∑ k, dd g i k x ^ 2 / 2 = ∫ (x : X 29), ∑ i, ∑ k, dd f i k x ^ 2 / 2;  U : ∑ i, ∑ i_1, 2.501 / hh ↑i ↑i_1 ^ 2 / 2 + ∑ i, pot ↑i + 53.6 ≤ 528.0  ⊢ (∫ (a : X 29), ∑ i, ∑ k, dd g i k a ^ 2 / 2) + (∑ i, pot ↑i + 53.6) * 1 ≤ 528.0 -/ linarith
 --> ⊢ (fun x => …) ≤ᵐ[volume] (fun x => ∑ i, ∑ k, dd g i k x ^ 2 / 2) + fun x => (∑ i, pot ↑i + 53.6) * g x ^ 2
 filter_upwards [ae_all_iff.2 (ane · cA),ae_all_iff.2 (ane · cB)] with x A B
 --> x : X 29;  A : ∀ (i : Fin 29), x i ≠ cA;  B : ∀ (i : Fin 29), x i ≠ cB
 --> ⊢ ∑ i, ∑ k, dd g i k x ^ 2 / 2 + VV x * g x ^ 2 ≤ ((fun x => ∑ i, ∑ k, dd g i k x ^ 2 / 2) + fun x => (∑ i, pot ↑i + 53.6) * g x ^ 2) x
 by_cases q:g x=0
 --> q : g x = 0
 · simp [q]
 --> q : ¬g x = 0
 obtain ⟨s,a⟩:=z x q
 --> s : Equiv.Perm (Fin 29);  a : x ∘ ⇑s ∈ tsupport f
 refine add_le_add le_rfl (mul_le_mul_of_nonneg_right ?_ (sq_nonneg _))
 --> ⊢ VV x ≤ ∑ i, pot ↑i + 53.6
 let w i:=(∑j,1/‖x i-x j‖)/2-(16/‖x i-cA‖+13/‖x i-cB‖)
 have b (i:Fin 29):w (s i)≤pot i := by
  refine sub_le_sub (div_le_div_of_nonneg_right ?_ (by norm_num)) (add_le_add (mul_le_mul_of_nonneg_left (fl (Z _ a i) (A _)) (by norm_num)) (mul_le_mul_of_nonneg_left (fl (Z _ a i) (B _)) (by norm_num)))
  --> ⊢ ∑ j, 1 / ‖x (s i) - x j‖ ≤ ∑ j ∈ range 29, if ↑i = j then 0 else 1 / gap (↑i) j
  rw [sum_range,←Equiv.sum_comp s];refine sum_le_sum fun j _=>?_
  --> j : Fin 29;  x✝ : j ∈ univ  ⊢ 1 / ‖x (s i) - x (s j)‖ ≤ if ↑i = ↑j then 0 else 1 / gap ↑i ↑j
  by_cases e:i=j
  --> e : i = j
  · simp [e]
  --> e : ¬i = j
  rw [if_neg (Fin.val_ne_of_ne e)];/-> ⊢ 1 / ‖x (s i) - x (s j)‖ ≤ 1 / gap ↑i ↑j -/ exact one_div_le_one_div_of_le (G' i j e) (gl (Z _ a i) (Z _ a j))
 have c:=sum_le_sum (s:=univ) fun i _=>b i
 --> c : ∑ i, w (s i) ≤ ∑ i, pot ↑i
 rw [Equiv.sum_comp s w] at c
 --> c : ∑ i, w i ≤ ∑ i, pot ↑i
 have d:=half (fun i j=>1/‖x i-x j‖) fun i j=>by rw [norm_sub_rev]
 --> d : ∑ i, ∑ j, 1 / ‖x i - x j‖ = 2 * ∑ i, ∑ j < i, 1 / ‖x i - x j‖ + ∑ i, 1 / ‖x i - x i‖
 simp only [w,VV,sum_sub_distrib,←sum_div,sub_self,norm_zero,div_zero,sum_const_zero] at c d ⊢
 --> c : (∑ i, ∑ j, 1 / ‖x i - x j‖) / 2 - ∑ x_1, (16 / ‖x x_1 - cA‖ + 13 / ‖x x_1 - cB‖) ≤ ∑ i, pot ↑i
 --> d : ∑ i, ∑ j, 1 / ‖x i - x j‖ = 2 * ∑ i, ∑ j < i, 1 / ‖x i - x j‖ + 0
 --> ⊢ ∑ x_1, ∑ j < x_1, 1 / ‖x x_1 - x j‖ - ∑ x_1, (16 / ‖x x_1 - cA‖ + 13 / ‖x x_1 - cB‖) + 208 / 3.881 ≤ ∑ i, pot ↑i + 53.6
 linarith
end
theorem main : Facts → Claim (-2353.0) ∧ ¬Claim (528.001) := by
 intro H
 --> H : Facts
 obtain ⟨f,s,u⟩:=upp H
 --> f : (Fin 29 → Space) → ℝ;  s : SS.IsState f;  u : SS.energy f ≤ 528.0
 have b:∀e∈SS.energy '' {f|SS.IsState f},-2353.0≤e := by rintro _ ⟨g,h,rfl⟩;/-> g : (Fin 29 → Space) → ℝ;  h : g ∈ {f | SS.IsState f}  ⊢ -2353.0 ≤ SS.energy g -/ exact low H g h
 have:quantity≤SS.energy f := csInf_le ⟨_,b⟩ ⟨f,s,rfl⟩
 exact ⟨le_csInf ⟨_,f,s,rfl⟩ b,by unfold Claim;/-> ⊢ ¬528.001 ≤ quantity -/ linarith⟩
```
